# Energy of MgHe¹⁰⁺ with its nuclei 1.3 bohr apart: bounds proved in Lean

## Problem

I want rigorous lower and upper bounds on the ground-state energy of MgHe¹⁰⁺ with its nuclei 1.3 bohr apart, in hartree. It has 4 electrons, whose total spin is free. The Hamiltonian is the nonrelativistic Coulomb one, with fixed point nuclei, and the energy includes their repulsion. The Lean file below gives their positions in bohr.

## Result

The exact value is between -168.95426 and -150.04626. The bounds differ by 11% of the size of the lower one.

## The claim in Lean 4

```lean
import Mathlib

open MeasureTheory

abbrev Space := EuclideanSpace ℝ (Fin 3)

/-- `N` quantum particles: their masses, their potential energy, and a condition on their wave function. -/
structure Particles (N : ℕ) where
  mass : Fin N → ℝ
  potential : (Fin N → Space) → ℝ
  Allowed : ((Fin N → Space) → ℝ) → Prop

def Particles.IsState {N : ℕ} (S : Particles N) (ψ : (Fin N → Space) → ℝ) : Prop :=
  ContDiff ℝ (⊤ : ℕ∞) ψ ∧ HasCompactSupport ψ ∧ S.Allowed ψ ∧ ∫ x, ψ x ^ 2 = 1

noncomputable def kinetic {N : ℕ} (mass : Fin N → ℝ) (ψ : (Fin N → Space) → ℝ)
    (x : Fin N → Space) : ℝ :=
  ∑ i, ∑ k, fderiv ℝ ψ x (Pi.single i (EuclideanSpace.single k 1)) ^ 2 / (2 * mass i)

noncomputable def Particles.energy {N : ℕ} (S : Particles N) (ψ : (Fin N → Space) → ℝ) : ℝ :=
  ∫ x, (kinetic S.mass ψ x + S.potential x * ψ x ^ 2)

noncomputable def Particles.groundEnergy {N : ℕ} (S : Particles N) : ℝ :=
  sInf (S.energy '' {ψ | S.IsState ψ})

/-- The Pauli principle for electrons, of which the first `up` have spin up and the rest spin down. -/
def Pauli {N : ℕ} (up : ℕ) (ψ : (Fin N → Space) → ℝ) : Prop :=
  ∀ i j : Fin N, i ≠ j → (i.val < up ↔ j.val < up) → ∀ x, ψ (x ∘ Equiv.swap i j) = -ψ x

/-- The Coulomb energy of electrons at `x`, among nuclei given as (charge, position). -/
noncomputable def coulomb {N : ℕ} (nuclei : List (ℝ × Space)) (x : Fin N → Space) : ℝ :=
  ∑ i, ((∑ j ∈ Finset.Iio i, 1 / ‖x i - x j‖) - (nuclei.map fun n => n.1 / ‖x i - n.2‖).sum)

/-- The Coulomb repulsion of the nuclei, with each pair counted once. -/
noncomputable def nuclearRepulsion : List (ℝ × Space) → ℝ
  | [] => 0
  | n :: rest => (rest.map fun m => n.1 * m.1 / ‖n.2 - m.2‖).sum + nuclearRepulsion rest

/-- `N` electrons, `up` of them with spin up, among fixed nuclei. -/
noncomputable def molecule (N up : ℕ) (nuclei : List (ℝ × Space)) : Particles N where
  mass _ := 1
  potential x := coulomb nuclei x + nuclearRepulsion nuclei
  Allowed := Pauli up

/-- The same particles, with a further condition on their wave function. -/
def Particles.restrict {N : ℕ} (S : Particles N) (P : ((Fin N → Space) → ℝ) → Prop) : Particles N :=
  { S with Allowed := fun ψ => S.Allowed ψ ∧ P ψ }

/-- The same particles, with `V` added to their potential energy. -/
def Particles.perturb {N : ℕ} (S : Particles N) (V : (Fin N → Space) → ℝ) : Particles N :=
  { S with potential := fun x => S.potential x + V x }

/-- The energy levels, by the min-max principle. They are counted from 0, with multiplicity. -/
noncomputable def Particles.level {N : ℕ} (S : Particles N) (k : ℕ) : ℝ :=
  sInf {E | ∃ ψ : Fin (k + 1) → (Fin N → Space) → ℝ, ∀ c : Fin (k + 1) → ℝ, ∑ a, c a ^ 2 = 1 →
    S.IsState (∑ a, c a • ψ a) ∧ S.energy (∑ a, c a • ψ a) ≤ E}

noncomputable def mean {N : ℕ} (f ψ : (Fin N → Space) → ℝ) : ℝ :=
  ∫ x, f x * ψ x ^ 2

/-- The value of `A` in the ground state, or its least value if there are several: the lower limit of
`A ψ` as the energy of `ψ` tends to the lowest. -/
noncomputable def Particles.groundValue {N : ℕ} (S : Particles N) (A : ((Fin N → Space) → ℝ) → ℝ) : ℝ :=
  sSup {a | ∃ ε > 0, ∀ ψ, S.IsState ψ → S.energy ψ ≤ S.groundEnergy + ε → a ≤ A ψ}

noncomputable def nuclei : List (ℝ × Space) :=
  [(12, !₂[0, 0, -0.186]), (2, !₂[0, 0, 1.114])]

noncomputable def quantity : ℝ :=
  (molecule 4 2 nuclei).groundEnergy

def Claim (bound : ℝ) : Prop :=
  bound ≤ quantity
```

## Numerical facts

These assertions were checked in ball arithmetic. The proof assumes them, as the proposition `Facts` about exact real numbers, with their definitions in the namespace `Numerics`. A body of `...` stands for an array in the certificate.

```python
# Left out here: 105 repetitive lines, which define qm_avg_inv, qm_avg_inv_sq, qm_avg_sq_div, qm_avg_inv_inv, qm_eliminate, qm_choices, qm_swap, qm_perms, qm_perm, qm_perm_sign, qm_gauss_derivative, qm_gauss_coefficient and more.

def ut(a: Nat, i: Nat, k: Nat) -> Real:
    return us(a,i) if k==2 else 0
@table(4,4)
def uq(p: Nat, i: Nat) -> Nat:
    return qm_perm(4,2,p,i)
def uel(a: Nat, b: Nat, p: Nat, E: Real) -> Real:
    @table(4,4)
    def K0(i: Nat, j: Nat) -> Real:
        return uA(a,i,j)+uA(b,uq(p,i),uq(p,j))
    @table(4,4)
    def K1(i: Nat, j: Nat) -> Real:
        return qm_eliminate(0,i,j,K0(i,j),K0(i,0),K0(0,j),K0(0,0))
    @table(4,4)
    def K2(i: Nat, j: Nat) -> Real:
        return qm_eliminate(1,i,j,K1(i,j),K1(i,1),K1(1,j),K1(1,1))
    @table(4,4)
    def K3(i: Nat, j: Nat) -> Real:
        return qm_eliminate(2,i,j,K2(i,j),K2(i,2),K2(2,j),K2(2,2))
    @table(4,4)
    def K4(i: Nat, j: Nat) -> Real:
        return qm_eliminate(3,i,j,K3(i,j),K3(i,3),K3(3,j),K3(3,3))
    @table(4,3)
    def m(i: Nat, k: Nat) -> Real:
        return sum(K4(i,j)*sum(uA(a,j,l)*ut(a,l,k)+uA(b,uq(p,j),uq(p,l))*ut(b,uq(p,l),k) for l in range(4)) for j in range(4))
    o=exp(sum((ut(a,i,k)-ut(b,uq(p,i),k))*sum(uA(a,i,j)*(m(j,k)-ut(a,j,k)) for j in range(4)) for i in range(4) for k in range(3)))*sqrt(pi**4/(K0(0,0)*K1(1,1)*K2(2,2)*K3(3,3)))**3
    return o*(sum(3*sum(uA(a,i,j)*sum(K4(j,l)*uA(b,uq(p,i),uq(p,l)) for l in range(4)) for j in range(4))-2*sum(sum(uA(a,i,j)*(m(j,k)-ut(a,j,k)) for j in range(4))**2 for k in range(3)) for i in range(4))+(sum(sum(qm_avg_inv(K4(i,i)-K4(i,j)-K4(j,i)+K4(j,j),sum((m(i,k)-m(j,k))**2 for k in range(3))) for j in range(i))-(12*qm_avg_inv(K4(i,i),m(i,0)**2+m(i,1)**2+(m(i,2)+0.186)**2)+2*qm_avg_inv(K4(i,i),m(i,0)**2+m(i,1)**2+(m(i,2)-1.114)**2)) for i in range(4))+240/13)-E)
assert all(uA(a,i,j)==uA(a,j,i) for a in range(un()) for i in range(4) for j in range(4))
assert all(psd(4,lambda i,j: uA(a,i,j)-(0.00001 if i==j else 0)) for a in range(un()))
def utot(E: Real) -> Real:
    return sum(uc(a)*sum(qm_perm_sign(4,2,p)*uel(a,b,p,E) for p in range(4))*uc(b) for a in range(un()) for b in range(un()))

def la(i: Nat) -> Real: ...
def lE(i: Nat) -> Real: ...
def ld(i: Nat, k: Nat) -> Real: ...
def lc(i: Nat, k: Nat) -> Real: ...
def al(i: Nat) -> Real:
    return max(la(i),0.1)
def nA(k: Nat) -> Real:
    return -0.186 if k==2 else 0
def nB(k: Nat) -> Real:
    return 1.114 if k==2 else 0
def ce(i: Nat, k: Nat) -> Real:
    return nA(k)+ld(i,k)
def cm(i: Nat, j: Nat, k: Nat) -> Real:
    return (al(i)*ce(i,k)+al(j)*ce(j,k))/(al(i)+al(j))
@table(348,348)
def vv(i: Nat, j: Nat) -> Real:
    return 1/(al(i)+al(j))
@table(348,348)
def dA(i: Nat, j: Nat) -> Real:
    return sum((cm(i,j,k)-nA(k))*(cm(i,j,k)-nA(k)) for k in range(3))
@table(348,348)
def dB(i: Nat, j: Nat) -> Real:
    return sum((cm(i,j,k)-nB(k))*(cm(i,j,k)-nB(k)) for k in range(3))
@table(348,348)
def dI(i: Nat, j: Nat) -> Real:
    return sum((cm(i,j,k)-ce(i,k))*(cm(i,j,k)-ce(i,k)) for k in range(3))
@table(348,348)
def dJ(i: Nat, j: Nat) -> Real:
    return sum((cm(i,j,k)-ce(j,k))*(cm(i,j,k)-ce(j,k)) for k in range(3))
@table(348,348)
def ov(i: Nat, j: Nat) -> Real:
    return exp(-al(i)*dI(i,j)-al(j)*dJ(i,j))*sqrt(pi*vv(i,j))**3
@table(348,348)
def iA(i: Nat, j: Nat) -> Real:
    return qm_avg_inv(vv(i,j),dA(i,j))
@table(348,348)
def iB(i: Nat, j: Nat) -> Real:
    return qm_avg_inv(vv(i,j),dB(i,j))
@table(348,348)
def iBB(i: Nat, j: Nat) -> Real:
    return qm_avg_inv_sq(vv(i,j),dB(i,j))
@table(348,348)
def xx(i: Nat, j: Nat) -> Real:
    return (3*al(i)-lE(i))*(3*al(j)-lE(j))+(-2*al(i)**2)*(3*al(j)-lE(j))*(dI(i,j)+3/2*vv(i,j))+(3*al(i)-lE(i))*(-2*al(j)**2)*(dJ(i,j)+3/2*vv(i,j))+(-2*al(i)**2)*(-2*al(j)**2)*((dI(i,j)+3/2*vv(i,j))*(dJ(i,j)+3/2*vv(i,j))+2*vv(i,j)*sum((cm(i,j,k)-ce(i,k))*(cm(i,j,k)-ce(j,k)) for k in range(3))+3/2*vv(i,j)**2)-12*((3*al(i)-lE(i))+(3*al(j)-lE(j)))*iA(i,j)-12*(-2*al(i)**2)*qm_avg_sq_div(vv(i,j),vv(i,j),vv(i,j),dA(i,j),sum((cm(i,j,k)-ce(i,k))*(cm(i,j,k)-nA(k)) for k in range(3)),dI(i,j))-12*(-2*al(j)**2)*qm_avg_sq_div(vv(i,j),vv(i,j),vv(i,j),dA(i,j),sum((cm(i,j,k)-ce(j,k))*(cm(i,j,k)-nA(k)) for k in range(3)),dJ(i,j))+144*qm_avg_inv_sq(vv(i,j),dA(i,j))
def GG(r: Real, i: Nat, j: Nat) -> Real:
    return ov(i,j)*(20001*xx(i,j)+1.00005*((lE(i)-r)*(lE(j)-r)-2*(lE(i)+lE(j)-2*r)*iB(i,j)+4*iBB(i,j)))
def QQ(r: Real, i: Nat, j: Nat) -> Real:
    return ov(i,j)*(3*al(i)-r-2*al(i)**2*(dI(i,j)+3/2*vv(i,j))-12*iA(i,j)-2*iB(i,j))

def Qm(r: Real, a: Nat, b: Nat) -> Real:
    return sum(lc(i,a)*QQ(r,i,j)*lc(j,b) for i in range(348) for j in range(348))
def Gm(r: Real, a: Nat, b: Nat) -> Real:
    return sum(lc(i,a)*GG(r,i,j)*lc(j,b) for i in range(348) for j in range(348))
de=2.16
assert psd(4,lambda i,j: -show(Qm(-18,i,j))-1/de*show(Gm(-18,i,j))-(0.000001 if i==j else 0))
assert Qm(-18-de,4,4)<0
assert -168.95426<=show(4*(-18-de-0.000001)+2.000002*Gm(-18-de,4,4)/Qm(-18-de,4,4)+240/13)
assert utot(-150.04626)<0
```

The certificate's arrays, by value or by size: un = 400; uA: 400 × 4 × 4; us: 400 × 4; uc: 400; la: 348; lE: 348; ld: 348 × 3; lc: 348 × 5.

The calls to `show` printed:

```text
[2.964936956762130072166638 +/- 3.99e-25]
[-1.538319909752659733119248 +/- 1.77e-25]
[+/- 1.99e-20]
[+/- 5.78e-27]
[+/- 2.03e-20]
[1.175494372170193800e-38 +/- 5.87e-27]
[2.563097533675396506890627 +/- 3.01e-12]
[-1.500532393029496156958528 +/- 1.48e-18]
[+/- 1.99e-20]
[+/- 5.78e-27]
[-3.944364711415821128e-31 +/- 2.03e-20]
[1.972197402036049504878211e-31 +/- 5.87e-27]
[+/- 3.09e-12]
[+/- 1.49e-18]
[+/- 3.09e-12]
[+/- 1.49e-18]
[2.563097533675396506890627 +/- 3.01e-12]
[-1.500532393029496156958528 +/- 1.48e-18]
[1.010998601092170380993063 +/- 1.99e-20]
[-0.2956977017215077832008501 +/- 6.67e-27]
[1.010998601092170380993065 +/- 2.03e-20]
[-0.2956977017215077832008501 +/- 6.75e-27]
[+/- 3.09e-12]
[+/- 1.50e-18]
[+/- 3.09e-12]
[+/- 1.49e-18]
[+/- 3.09e-12]
[4.930379482136972e-32 +/- 1.50e-18]
[+/- 3.09e-12]
[+/- 1.49e-18]
[3.096020950483568188783185 +/- 3.01e-12]
[-1.614139645447458158169924 +/- 1.44e-18]
[-168.9542514459388990005201 +/- 2.73e-23]
```

## Proof

Comments that start with `-->` or `/->` are Lean's own output: what is new in the first goal and its hypotheses before the next tactic, apart from very long entries. In them, … is a subterm that hasn't changed since that goal or hypothesis was last shown.

```lean
-- Left out here: 1407 repetitive declarations (Config, unit, unitOf, …, Facts).
section
section
open QM QM.ECG Numerics Finset
def ug (a:ℕ) : Config 4 := points 4 fun _ _=>a
lemma uel_eq (a b p:ℕ) (E:ℝ) (ha:(square 4 (uA a)).PosDef) (hb:(square 4 (uA b)).PosDef) :
 uel a b p E = form (molecule 4 2 nuclei) (gauss (square 4 (uA a)) (points 4 (ut a))) (fun x=>gauss (square 4 (uA b)) (points 4 (ut b)) (x ∘ (spinPerm 4 2 p).symm)) - E*∫ x:Config 4,gauss (square 4 (uA a)) (points 4 (ut a)) x*gauss (square 4 (uA b)) (points 4 (ut b)) (x ∘ (spinPerm 4 2 p).symm) := by
 obtain ⟨hB,e⟩:=permute_tables hb (q:=uq p) (spinPerm_val (up:=2) p) (ut b)
 --> hB : (square 4 fun i j => uA b (uq p i) (uq p j)).PosDef
 --> e : ∀ (x : Fin 4 → Space), gauss (square 4 (uA b)) (points 4 (ut b)) (x ∘ ⇑(Equiv.symm (spinPerm 4 2 p))) = gauss (square 4 fun i j => uA b (uq p i) (uq p j)) (points 4 fun i => ut b (uq p i)) x
 have hK:=(ha.add hB).inv
 --> hK : (square 4 (uA a) + square 4 fun i j => uA b (uq p i) (uq p j))⁻¹.PosDef
 simp only [e]
 --> ⊢ uel a b p E = (form (molecule 4 2 nuclei) … fun x => gauss (square 4 fun i j => uA b (uq p i) (uq p j)) (points 4 fun i => ut b (uq p i)) x) - E * ∫ (x : Config 4), … * gauss (square 4 fun i j => uA b (uq p i) (uq p j)) (points 4 fun i => ut b (uq p i)) x
 rw [form_gauss (regular_molecule _ _ _).weight ha hB,integral_gauss_mul ha hB,avg_molecule hK]
 unfold uel
 extract_lets K0 K1 K2 K3 K4 m o
 --> K0 K1 K2 K3 K4 m : ℕ → ℕ → ℝ;  o : ℝ  ⊢ (long)
 obtain ⟨h1,h2,h3,h4⟩:=of_tables ha hB (ut a) (fun i=>ut b (uq p i)) K0 K4 m rfl rfl rfl
 --> h1 : (square 4 (uA a) + square 4 fun i j => uA b (uq p i) (uq p j))⁻¹ = square 4 K4
 --> h2 : centre (square 4 (uA a)) (square 4 fun i j => uA b (uq p i) (uq p j)) (points 4 (ut a)) (points 4 fun i => ut b (uq p i)) = points 4 m
 --> h3 : overlap (square 4 (uA a)) (square 4 fun i j => uA b (uq p i) (uq p j)) (points 4 (ut a)) (points 4 fun i => ut b (uq p i)) = Real.exp (∑ i ∈ range 4, ∑ k ∈ range 3, (ut a i k - ut b (uq p i) k) * ∑ j ∈ range 4, uA a i j * (m j k - ut a j k)) * √(Real.pi ^ 4 / ∏ k ∈ range 4, eliminate K0 k k k) ^ 3
 --> h4 : ∀ (i : Fin 4), kineticRatio (square 4 (uA a)) (square 4 fun i j => uA b (uq p i) (uq p j)) (points 4 (ut a)) (points 4 fun i => ut b (uq p i)) i = 3 * ∑ j ∈ range 4, uA a (↑i) j * ∑ l ∈ range 4, K4 j l * uA b (uq p ↑i) (uq p l) - 2 * ∑ k ∈ range 3, (∑ j ∈ range 4, uA a (↑i) j * (m j k - ut a j k)) ^ 2
 --> ⊢ (long)
 have h5:=h3.trans (show _ = o by simp only [prod_range_succ,prod_range_zero,one_mul];/-> ⊢ … * √(Real.pi ^ 4 / (eliminate K0 0 0 0 * eliminate K0 1 1 1 * eliminate K0 2 2 2 * eliminate K0 3 3 3)) ^ 3 = o -/ rfl)
 --> h5 : overlap (square 4 (uA a)) (square 4 fun i j => uA b (uq p i) (uq p j)) (points 4 (ut a)) (points 4 fun i => ut b (uq p i)) = o
 --> ⊢ (long)
 rw [h1,h2,h5,mul_comm E,←mul_sub]
 simp only [h4]
 clear_value o m K4
 refine congrArg (fun z=>o*(z-E)) (congrArg₂ _ ?_ (congrArg₂ _ ?_ ?_))
 --> ⊢ ∑ i ∈ range 4, (3 * ∑ j ∈ range 4, uA a i j * ∑ l ∈ range 4, K4 j l * uA b (uq p i) (uq p l) - 2 * ∑ k ∈ range 3, (∑ j ∈ range 4, uA a i j * (m j k - ut a j k)) ^ 2) = ∑ x, (3 * ∑ j ∈ range 4, uA a (↑x) j * ∑ l ∈ range 4, K4 j l * uA b (uq p ↑x) (uq p l) - 2 * ∑ k ∈ range 3, (∑ j ∈ range 4, uA a (↑x) j * (m j k - ut a j k)) ^ 2) / (molecule 4 2 nuclei).mass x
 · rw [Finset.sum_range];/-> ⊢ ∑ i, (3 * ∑ j ∈ range 4, uA a (↑i) j * ∑ l ∈ range 4, K4 j l * uA b (uq p ↑i) (uq p l) - 2 * ∑ k ∈ range 3, (∑ j ∈ range 4, uA a (↑i) j * (m j k - ut a j k)) ^ 2) = … -/ simp only [molecule,div_one]
 · rw [Finset.sum_range]
   refine sum_congr rfl fun i _=>congrArg₂ _ ?_ ?_
   --> i : Fin 4;  x✝ : i ∈ univ
   --> ⊢ ∑ j ∈ range ↑i, qm_avg_inv (K4 ↑i ↑i - K4 (↑i) j - K4 j ↑i + K4 j j) (∑ k ∈ range 3, (m (↑i) k - m j k) ^ 2) = ∑ j < i, qm_avg_inv (square 4 K4 i i - square 4 K4 i j - square 4 K4 j i + square 4 K4 j j) (‖points 4 m i - points 4 m j‖ ^ 2)
   · rw [←Nat.Iio_eq_range i,←Fin.map_valEmbedding_Iio,sum_map]
     --> ⊢ ∑ x < i, qm_avg_inv (K4 ↑i ↑i - K4 (↑i) (Fin.valEmbedding x) - K4 (Fin.valEmbedding x) ↑i + K4 (Fin.valEmbedding x) (Fin.valEmbedding x)) (∑ k ∈ range 3, (m (↑i) k - m (Fin.valEmbedding x) k) ^ 2) = …
     simp [square,points,EuclideanSpace.norm_sq_eq,Finset.sum_range]
   --> i : Fin 4;  x✝ : i ∈ univ
   --> ⊢ 12 * qm_avg_inv (K4 ↑i ↑i) (m (↑i) 0 ^ 2 + m (↑i) 1 ^ 2 + (m (↑i) 2 + 0.186) ^ 2) + 2 * qm_avg_inv (K4 ↑i ↑i) (m (↑i) 0 ^ 2 + m (↑i) 1 ^ 2 + (m (↑i) 2 - 1.114) ^ 2) = (List.map (fun n => n.1 * qm_avg_inv (square 4 K4 i i) (‖points 4 m i - n.2‖ ^ 2)) nuclei).sum
   · simp [nuclei,square,points,EuclideanSpace.norm_sq_eq,Fin.sum_univ_three]
 --> ⊢ 240 / 13 = nuclearRepulsion nuclei
 · simp [nuclei,nuclearRepulsion,EuclideanSpace.norm_eq,Fin.sum_univ_three,Real.sqrt_sq_eq_abs]
   --> ⊢ 240 / 13 = 12 * 2 / |-0.186 - 1.114|
   norm_num
lemma upper (h:U.Facts) (E:ℝ) (n:utot E<0) : quantity<E := by
 have P (a) (ha:a∈range un):(square 4 (uA a)).PosDef :=
  posDef_square (by norm_num) (h.1 a (mem_range.1 ha)) (h.2.1 a (mem_range.1 ha))
 have T (a) (ha):=trial_gauss (P a ha) (points 4 (ut a))
 --> T : ∀ a ∈ range un, Trial (gauss (square 4 (uA a)) (points 4 (ut a)))
 let u (a):=antisym 2 (gauss (square 4 (uA a)) (points 4 (ut a)))
 have t (a) (ha:a∈range un):Trial (u a):=trial_antisym 2 (T a ha)
 have R:=regular_molecule 4 2 nuclei
 --> R : Regular (molecule 4 2 nuclei)
 refine R.groundEnergy_lt (φ:=fun x=>∑ a∈range un,uc a*u a x) ((smoothable_pauli 2).admits ?_ ?_) ?_
 --> ⊢ Trial fun x => ∑ a ∈ range un, uc a * u a x
 · exact (Approximates.sum _ uc fun a ha=>(t a ha).approximates).trial
 --> ⊢ Pauli 2 fun x => ∑ a ∈ range un, uc a * u a x
 · intro i j a b x
   --> i j : Fin 4;  a : i ≠ j;  b : ↑i < 2 ↔ ↑j < 2;  x : Fin 4 → Space
   --> ⊢ (fun x => ∑ a ∈ range un, uc a * u a x) (x ∘ ⇑(Equiv.swap i j)) = -(fun x => ∑ a ∈ range un, uc a * u a x) x
   simp only [u,pauli_antisym 2 _ i j a b x,mul_neg,sum_neg_distrib]
 --> ⊢ ((molecule 4 2 nuclei).energy fun x => ∑ a ∈ range un, uc a * u a x) < E * ∫ (x : Config 4), (∑ a ∈ range un, uc a * u a x) ^ 2
 simp only [sq]
 --> ⊢ … < E * ∫ (x : Config 4), (∑ a ∈ range un, uc a * u a x) * ∑ a ∈ range un, uc a * u a x
 rw [←form_self,form_sum_sum R.weight _ _ _ _ t t,integral_sum_mul_sum _ _ _ _ (fun a ha b hb=>by have:=t a ha;have:=t b hb;fun_prop),←sub_neg]
 --> ⊢ ∑ i ∈ range un, ∑ j ∈ range un, uc i * form (molecule 4 2 nuclei) (u i) (u j) * uc j - E * ∑ i ∈ range un, ∑ j ∈ range un, (uc i * ∫ (x : Config 4), u i x * u j x) * uc j < 0
 refine lt_of_eq_of_lt ?_ (mul_neg_of_pos_of_neg (four_pos) n)
 --> ⊢ … = 4 * utot E
 rw [utot,mul_sum,mul_sum,←sum_sub_distrib]
 --> ⊢ ∑ x ∈ range un, (∑ j ∈ range un, uc x * form (molecule 4 2 nuclei) (u x) (u j) * uc j - E * ∑ j ∈ range un, (uc x * ∫ (x_1 : Config 4), u x x_1 * u j x_1) * uc j) = ∑ i ∈ range un, 4 * ∑ b ∈ range un, (uc i * ∑ p ∈ range 4, qm_perm_sign 4 2 p * uel i b p E) * uc b
 refine sum_congr rfl fun a ha=>?_
 --> a : ℕ;  ha : a ∈ range un
 --> ⊢ ∑ j ∈ range un, uc a * form (molecule 4 2 nuclei) (u a) (u j) * uc j - E * ∑ j ∈ range un, (uc a * ∫ (x : Config 4), u a x * u j x) * uc j = 4 * ∑ b ∈ range un, (uc a * ∑ p ∈ range 4, qm_perm_sign 4 2 p * uel a b p E) * uc b
 rw [mul_sum,mul_sum,←sum_sub_distrib]
 --> ⊢ ∑ x ∈ range un, (uc a * form (molecule 4 2 nuclei) (u a) (u x) * uc x - E * ((uc a * ∫ (x_1 : Config 4), u a x_1 * u x x_1) * uc x)) = ∑ i ∈ range un, 4 * ((uc a * ∑ p ∈ range 4, qm_perm_sign 4 2 p * uel a i p E) * uc i)
 refine sum_congr rfl fun b hb=>?_
 --> b : ℕ;  hb : b ∈ range un
 --> ⊢ uc a * form (molecule 4 2 nuclei) (u a) (u b) * uc b - E * ((uc a * ∫ (x : Config 4), u a x * u b x) * uc b) = 4 * ((uc a * ∑ p ∈ range 4, qm_perm_sign 4 2 p * uel a b p E) * uc b)
 simp only [u]
 --> ⊢ uc a * form (molecule 4 2 nuclei) (antisym 2 (gauss (square 4 (uA a)) (points 4 (ut a)))) (antisym 2 (gauss (square 4 (uA b)) (points 4 (ut b)))) * uc b - E * ((uc a * ∫ (x : Config 4), antisym 2 (gauss (square 4 (uA a)) (points 4 (ut a))) x * antisym 2 (gauss (square 4 (uA b)) (points 4 (ut b))) x) * uc b) = …
 rw [form_antisym R.weight (fun _ _=>rfl) (fun _ _=>molecule_potential_comp _ _ _) (T a ha) (T b hb),integral_antisym (T a ha).memLp (T b hb).memLp,show qm_perms 4 2=4 by simp [qm_perms,qm_choices]]
 --> ⊢ uc a * (↑4 * ∑ p ∈ range 4, qm_perm_sign 4 2 p * form (molecule 4 2 nuclei) … fun x => gauss (square 4 (uA b)) (points 4 (ut b)) (x ∘ ⇑(Equiv.symm (spinPerm 4 2 p)))) * uc b - E * (uc a * (↑4 * ∑ p ∈ range 4, qm_perm_sign 4 2 p * ∫ (x : Config 4), gauss (square 4 (uA a)) (points 4 (ut a)) x * gauss (square 4 (uA b)) (points 4 (ut b)) (x ∘ ⇑(Equiv.symm (spinPerm 4 2 p)))) * uc b) = …
 simp only [uel_eq a b _ E (P a ha) (P b hb),sum_range_succ,sum_range_zero]
 push_cast;ring
end
end

-- Module G
section
noncomputable section
open QM QM.ECG Numerics Finset
def pt (f:ℕ→ℝ):Space:=.toLp 2 fun k=>f k
lemma alp (i):0<al i:=lt_max_of_lt_right (by norm_num)
def gg (i:ℕ):=gto (al i) (pt (ce i)) 0
@[fun_prop] lemma ggt (i):Trial (gg i):=by have:=alp i;unfold gg;/-> this : 0 < al i  ⊢ Trial (gto (al i) (pt (ce i)) 0) -/ fun_prop (disch:=assumption)
lemma ptn (a b):‖pt a-pt b‖^2=∑ k∈range 3,(a k-b k)*(a k-b k):=by
 rw [EuclideanSpace.norm_sq_eq];simp [pt,Finset.sum_range,sq]
lemma pti (a b c):inner ℝ (pt a-pt b) (pt a-pt c)=∑ k∈range 3,(a k-b k)*(a k-c k):=by
 simp [pt,Finset.sum_range,PiLp.inner_apply,mul_comm]
def KK (i j:ℕ):Matrix (Fin 1) (Fin 1) ℝ:=.diagonal fun _=>vv i j
lemma vvp (i j):0<vv i j:=by have:=alp i;have:=alp j;unfold vv;/-> this✝ : 0 < al i;  this : 0 < al j  ⊢ 0 < 1 / (al i + al j) -/ positivity
lemma KKp (i j):(KK i j).PosDef:=.diagonal fun _=>vvp i j
lemma cv (i j):cov (KK i j) 1 1=vv i j:=by simp [cov,KK]
lemma cb (p:Space):combo (1:Fin 1→ℝ) (fun _=>p)=p:=by simp [combo]
lemma bridge (i j) (F:Space→ℝ):∫ x,F x*(gg i x*gg j x)=ov i j*avg (KK i j) (fun _=>pt (cm i j)) fun x=>F (combo 1 x):=by
 have:=vvp i j
 --> this : 0 < vv i j
 have n:al i+al j≠0:=(add_pos (alp i) (alp j)).ne'
 rw [avg_comp_combo (KKp i j) one_ne_zero,cv,cb,ov,mul_assoc,mul_div_cancel₀ _ (by positivity),←integral_const_mul]
 --> ⊢ … = ∫ (a : Space), Real.exp (-al i * dI i j - al j * dJ i j) * (F a * Real.exp (-(vv i j)⁻¹ * ‖a - pt (cm i j)‖ ^ 2))
 congr 1;ext x
 --> x : Space  ⊢ F x * (gg i x * gg j x) = … * (F x * Real.exp (-(vv i j)⁻¹ * ‖x - pt (cm i j)‖ ^ 2))
 rw [mul_left_comm _ (F x)];congr 1
 --> ⊢ gg i x * gg j x = Real.exp (-al i * dI i j - al j * dJ i j) * Real.exp (-(vv i j)⁻¹ * ‖x - pt (cm i j)‖ ^ 2)
 simp only [gg,gto,Pi.zero_apply,pow_zero,prod_const_one,one_mul,←Real.exp_add]
 --> ⊢ Real.exp (-al i * ‖x - pt (ce i)‖ ^ 2 + -al j * ‖x - pt (ce j)‖ ^ 2) = Real.exp (-al i * dI i j - al j * dJ i j + -(vv i j)⁻¹ * ‖x - pt (cm i j)‖ ^ 2)
 congr 1
 --> ⊢ -al i * ‖x - pt (ce i)‖ ^ 2 + -al j * ‖x - pt (ce j)‖ ^ 2 = -al i * dI i j - al j * dJ i j + -(vv i j)⁻¹ * ‖x - pt (cm i j)‖ ^ 2
 simp [EuclideanSpace.norm_sq_eq,pt,dI,dJ,cm,vv,Fin.sum_univ_three,sum_range_succ]
 field_simp;ring
def Av (i j:ℕ) (F:Space→ℝ) (v:ℝ):Prop:=Weight F ∧ ∫ x,F x*(gg i x*gg j x)=ov i j*v
lemma Av.add {i j F G v w} (a:Av i j F v) (c:ℝ) (b:Av i j G w):Av i j (fun x=>F x+c*G x) (v+c*w):=by
 obtain ⟨a,p⟩:=a;obtain ⟨b,q⟩:=b
 --> a : Weight F;  p : ∫ (x : Space), F x * (gg i x * gg j x) = ov i j * v;  b : Weight G
 --> q : ∫ (x : Space), G x * (gg i x * gg j x) = ov i j * w
 refine ⟨by fun_prop,?_⟩
 --> ⊢ ∫ (x : Space), (fun x => F x + c * G x) x * (gg i x * gg j x) = ov i j * (v + c * w)
 simp only [add_mul,mul_assoc]
 --> ⊢ ∫ (x : Space), F x * (gg i x * gg j x) + c * (G x * (gg i x * gg j x)) = ov i j * (v + c * w)
 rw [integral_add (by fun_prop) (by fun_prop),integral_const_mul,p,q];/-> ⊢ ov i j * v + c * (ov i j * w) = ov i j * (v + c * w) -/ ring
lemma a0 (i j c):Av i j (fun _=>c) c:=⟨by fun_prop,by rw [bridge i j fun _=>c,avg_const (KKp i j)]⟩
lemma a1 (i j P):Av i j (fun x=>1/‖x-P‖) (qm_avg_inv (vv i j) (‖pt (cm i j)-P‖^2)):=⟨by fun_prop,by rw [bridge,avg_inv (KKp i j) one_ne_zero,cv,cb]⟩
lemma a2 (i j P):Av i j (fun x=>1/‖x-P‖^2) (qm_avg_inv_sq (vv i j) (‖pt (cm i j)-P‖^2)):=⟨by fun_prop,by rw [bridge,avg_inv_sq (KKp i j) one_ne_zero,cv,cb]⟩
lemma a3 (i j P):Av i j (fun x=>‖x-P‖^2) (‖pt (cm i j)-P‖^2+3/2*vv i j):=⟨by fun_prop,by rw [bridge,avg_sq (KKp i j),cv,cb]⟩
lemma a4 (i j P Q):Av i j (fun x=>‖x-Q‖^2/‖x-P‖) (qm_avg_sq_div (vv i j) (vv i j) (vv i j) (‖pt (cm i j)-P‖^2) (inner ℝ (pt (cm i j)-Q) (pt (cm i j)-P)) (‖pt (cm i j)-Q‖^2)):=⟨by fun_prop,by rw [bridge,avg_sq_div_norm (KKp i j) one_ne_zero,cv,cb]⟩
lemma a5 (i j P Q):Av i j (fun x=>‖x-P‖^2*‖x-Q‖^2) ((‖pt (cm i j)-P‖^2+3/2*vv i j)*(‖pt (cm i j)-Q‖^2+3/2*vv i j)+2*vv i j*inner ℝ (pt (cm i j)-P) (pt (cm i j)-Q)+3/2*vv i j^2):=⟨by fun_prop,by rw [bridge,avg_sq_mul_sq (KKp i j),cv,cb]⟩
def VV (x:Space):ℝ:= -12/‖x-pt nA‖+ -2/‖x-pt nB‖
@[fun_prop] lemma VVw:Weight VV:=by unfold VV;fun_prop
def XX (i:ℕ) (x:Space):=(3*al i-lE i-2*al i^2*‖x-pt (ce i)‖^2-12/‖x-pt nA‖)*gg i x
def YY (r:ℝ) (i:ℕ) (x:Space):=(lE i-r-2/‖x-pt nB‖)*gg i x
@[fun_prop] lemma XXd (i):Decays₂ (XX i):=by unfold XX;/-> ⊢ Decays₂ fun x => (3 * al i - lE i - 2 * al i ^ 2 * ‖x - pt (ce i)‖ ^ 2 - 12 / ‖x - pt nA‖) * gg i x -/ fun_prop
@[fun_prop] lemma YYd (r i):Decays₂ (YY r i):=by unfold YY;/-> ⊢ Decays₂ fun x => (lE i - r - 2 / ‖x - pt nB‖) * gg i x -/ fun_prop
lemma GGe (r i j):GG r i j=20001*(∫ x,XX i x*XX j x)+1.00005*∫ x,YY r i x*YY r j x:=by
 let p:=3*al i-lE i;let q:=3*al j-lE j;let a:= -2*al i^2;let b:= -2*al j^2
 have h:=a0 i j (p*q) |>.add (a*q) (a3 i j (pt (ce i))) |>.add (p*b) (a3 i j (pt (ce j))) |>.add (a*b) (a5 i j (pt (ce i)) (pt (ce j))) |>.add (-12*(p+q)) (a1 i j (pt nA)) |>.add (-12*a) (a4 i j (pt nA) (pt (ce i))) |>.add (-12*b) (a4 i j (pt nA) (pt (ce j))) |>.add 144 (a2 i j (pt nA))
 have k:=a0 i j ((lE i-r)*(lE j-r)) |>.add (-2*(lE i+lE j-2*r)) (a1 i j (pt nB)) |>.add 4 (a2 i j (pt nB))
 --> k : Av i j (fun x => (lE i - r) * (lE j - r) + -2 * (lE i + lE j - 2 * r) * (1 / ‖x - pt nB‖) + 4 * (1 / ‖x - pt nB‖ ^ 2)) ((lE i - r) * (lE j - r) + -2 * (lE i + lE j - 2 * r) * qm_avg_inv (vv i j) (‖pt (cm i j) - pt nB‖ ^ 2) + 4 * qm_avg_inv_sq (vv i j) (‖pt (cm i j) - pt nB‖ ^ 2))
 have h':=Eq.trans (a:=∫ x,XX i x*XX j x) (by congr 1;ext x;simp only [XX,p,q,a,b];ring) h.2
 have k':=Eq.trans (a:=∫ x,YY r i x*YY r j x) (by congr 1;ext x;simp only [YY];ring) k.2
 --> k' : ∫ (x : Space), YY r i x * YY r j x = ov i j * ((lE i - r) * (lE j - r) + -2 * (lE i + lE j - 2 * r) * qm_avg_inv (vv i j) (‖pt (cm i j) - pt nB‖ ^ 2) + 4 * qm_avg_inv_sq (vv i j) (‖pt (cm i j) - pt nB‖ ^ 2))
 rw [h',k'];simp only [ptn,pti,GG,xx,iA,iB,iBB,dA,dB,dI,dJ,p,q,a,b];ring
def QF (r:ℝ) (f g:Space→ℝ):=form₁ VV f g-r*∫ x,f x*g x
lemma lapg (i x):lap (gg i) x=(4*al i^2*‖x-pt (ce i)‖^2-6*al i)*gg i x:=by
 rw [gg,lap_gto,EuclideanSpace.norm_sq_eq]
 --> ⊢ (fun x => ∑ k, (↑(0 k) * (↑(0 k) - 1) * gto (al i) (pt (ce i)) (Function.update 0 k (0 k - 2)) x - 2 * al i * (2 * ↑(0 k) + 1) * gto (al i) (pt (ce i)) 0 x + 4 * al i ^ 2 * gto (al i) (pt (ce i)) (Function.update 0 k (0 k + 2)) x)) x = (4 * al i ^ 2 * ∑ i_1, ‖(x - pt (ce i)).ofLp i_1‖ ^ 2 - 6 * al i) * gto (al i) (pt (ce i)) 0 x
 simp [gto,Fin.sum_univ_three,Fin.prod_univ_three];ring
lemma Qg (r i f) (hf:Trial f):QF r (gg i) f=∫ x,(XX i x+YY r i x)*f x:=by
 rw [QF,green₁ (h:=fun x=>XX i x+YY 0 i x) [] VVw (ggt i) hf (by unfold XX YY;fun_prop) (fun x _=>ContDiff.contDiffAt (by unfold gg;fun_prop)) (fun x _=>by simp only [lapg,XX,YY,VV];ring),←integral_const_mul,←integral_sub (by fun_prop) (by fun_prop)]
 --> ⊢ ∫ (a : Space), (XX i a + YY 0 i a) * f a - r * (gg i a * f a) = ∫ (x : Space), (XX i x + YY r i x) * f x
 congr 1;ext x;unfold YY;/-> x : Space  ⊢ (XX i x + (lE i - 0 - 2 / ‖x - pt nB‖) * gg i x) * f x - r * (gg i x * f x) = (XX i x + (lE i - r - 2 / ‖x - pt nB‖) * gg i x) * f x -/ ring
lemma QQe (r i j):QF r (gg i) (gg j)=QQ r i j:=by
 have h:=a0 i j (3*al i-r) |>.add (-2*al i^2) (a3 i j (pt (ce i))) |>.add (-12) (a1 i j (pt nA)) |>.add (-2) (a1 i j (pt nB))
 --> h : Av i j (fun x => 3 * al i - r + -2 * al i ^ 2 * ‖x - pt (ce i)‖ ^ 2 + -12 * (1 / ‖x - pt nA‖) + -2 * (1 / ‖x - pt nB‖)) (3 * al i - r + -2 * al i ^ 2 * (‖pt (cm i j) - pt (ce i)‖ ^ 2 + 3 / 2 * vv i j) + -12 * qm_avg_inv (vv i j) (‖pt (cm i j) - pt nA‖ ^ 2) + -2 * qm_avg_inv (vv i j) (‖pt (cm i j) - pt nB‖ ^ 2))
 rw [Qg _ _ _ (ggt j)]
 --> ⊢ ∫ (x : Space), (XX i x + YY r i x) * gg j x = QQ r i j
 refine Eq.trans ?_ (h.2.trans ?_)
 --> ⊢ … = ∫ (x : Space), (fun x => 3 * al i - r + -2 * al i ^ 2 * ‖x - pt (ce i)‖ ^ 2 + -12 * (1 / ‖x - pt nA‖) + -2 * (1 / ‖x - pt nB‖)) x * (gg i x * gg j x)
 · congr 1;ext x;simp only [XX,YY];/-> x : Space  ⊢ ((3 * al i - lE i - 2 * al i ^ 2 * ‖x - pt (ce i)‖ ^ 2 - 12 / ‖x - pt nA‖) * gg i x + (lE i - r - 2 / ‖x - pt nB‖) * gg i x) * gg j x = (… + -2 * (1 / ‖x - pt nB‖)) * (gg i x * gg j x) -/ ring
 --> ⊢ ov i j * (3 * al i - r + -2 * al i ^ 2 * (‖pt (cm i j) - pt (ce i)‖ ^ 2 + 3 / 2 * vv i j) + -12 * qm_avg_inv (vv i j) (‖pt (cm i j) - pt nA‖ ^ 2) + -2 * qm_avg_inv (vv i j) (‖pt (cm i j) - pt nB‖ ^ 2)) = QQ r i j
 · simp only [ptn,QQ,iA,iB,dA,dB,dI];ring
end
end

-- Module Main
def Main.Facts : Prop :=
  (Numerics.psd (4 : ℕ) fun «i» «j» : ℕ => (((-((Numerics.«Qm» (-(18 : ℝ)) «i» «j»))) - (((1 : ℝ) / Numerics.«de») * ((Numerics.«Gm» (-(18 : ℝ)) «i» «j»)))) - (if («i» = «j») then (0.000001 : ℝ) else (0 : ℝ)))) ∧
  ((Numerics.«Qm» ((-(18 : ℝ)) - Numerics.«de») (4 : ℕ) (4 : ℕ)) < (0 : ℝ)) ∧
  ((-(168.95426 : ℝ)) ≤ (((((4 : ℝ) * (((-(18 : ℝ)) - Numerics.«de») - (0.000001 : ℝ))) + (((2.000002 : ℝ) * (Numerics.«Gm» ((-(18 : ℝ)) - Numerics.«de») (4 : ℕ) (4 : ℕ))) / (Numerics.«Qm» ((-(18 : ℝ)) - Numerics.«de») (4 : ℕ) (4 : ℕ)))) + ((240 : ℝ) / (13 : ℝ))))) ∧
  ((Numerics.«utot» (-(150.04626 : ℝ))) < (0 : ℝ)) ∧
  True
theorem Facts.U (h : _root_.Facts) : U.Facts :=
  ⟨h.1, h.2.1, trivial⟩
theorem Facts.Main (h : _root_.Facts) : Main.Facts :=
  ⟨h.2.2.1, h.2.2.2.1, h.2.2.2.2.1, h.2.2.2.2.2.1, trivial⟩
section
noncomputable section
open QM Numerics Finset
lemma QFf (r):IsForm Trial (QF r):=(isL2Form_form₁ VVw).shift r
def orb (a:ℕ):Space→ℝ:=∑ i∈range 348,lc i a • gg i
lemma orbe (a):orb a=fun x=>∑ i∈range 348,lc i a*gg i x:=by ext x;/-> x : Space  ⊢ orb a x = ∑ i ∈ range 348, lc i a * gg i x -/ simp [orb]
lemma orbt (a):Trial (orb a):=by rw [orbe];/-> ⊢ Trial fun x => ∑ i ∈ range 348, lc i a * gg i x -/ fun_prop
lemma Qme (r a b):QF r (orb a) (orb b)=Qm r a b:=by
 rw [orb,orb,(QFf r).expand fun i _=>ggt i];/-> ⊢ ∑ i ∈ range 348, ∑ j ∈ range 348, lc i a * QF r (gg i) (gg j) * lc j b = Qm r a b -/ simp only [QQe,Qm]
def LC (n:ℕ) (c:ℕ→ℝ) (u:ℕ→Space→ℝ) (x:Space):=∑ i∈range n,c i*u i x
lemma LCd (n c) {u} (h:∀i,Decays₂ (u i)):Decays₂ (LC n c u):=by unfold LC;fun_prop
lemma LCi (n c d) {u} (h:∀i,Decays₂ (u i)):∫ x,LC n c u x*LC n d u x=∑ i∈range n,∑ j∈range n,c i*(∫ x,u i x*u j x)*d j:=
 integral_sum_mul_sum _ _ _ _ fun i _ j _=>by fun_prop
lemma LCl (n c) {u v f} (h:∀i,Decays₂ (u i)) (k:∀i,Decays₂ (v i)) (hf:Trial f):∫ x,(LC n c u x+LC n c v x)*f x=∑ i∈range n,c i*∫ x,(u i x+v i x)*f x:=by
 simp only [LC,←sum_add_distrib,←mul_add,sum_mul,mul_assoc]
 --> ⊢ ∫ (x : Space), ∑ x_1 ∈ range n, c x_1 * ((u x_1 x + v x_1 x) * f x) = …
 rw [integral_finsetSum _ fun i _=>by fun_prop];/-> ⊢ ∑ i ∈ range n, ∫ (a : Space), c i * ((u i a + v i a) * f a) = … -/ simp only [integral_const_mul]
def XO (a:ℕ):=LC 348 (lc · a) XX
def YO (r:ℝ) (a:ℕ):=LC 348 (lc · a) (YY r)
@[fun_prop] lemma XOd (a):Decays₂ (XO a):=LCd _ _ XXd
@[fun_prop] lemma YOd (r a):Decays₂ (YO r a):=LCd _ _ (YYd r)
lemma Qo (r a f) (hf:Trial f):QF r (orb a) f=∫ x,(XO a x+YO r a x)*f x:=by
 rw [XO,YO,LCl _ _ XXd (YYd r) hf]
 --> ⊢ QF r (orb a) f = ∑ i ∈ range 348, lc i a * ∫ (x : Space), (XX i x + YY r i x) * f x
 simp only [←Qg _ _ _ hf,QF,orbe,sum_mul,mul_assoc]
 --> ⊢ form₁ VV (fun x => ∑ i ∈ range 348, lc i a * gg i x) f - r * ∫ (x : Space), ∑ x_1 ∈ range 348, lc x_1 a * (gg x_1 x * f x) = ∑ x ∈ range 348, lc x a * (form₁ VV (gg x) f - r * ∫ (x_1 : Space), gg x x_1 * f x_1)
 rw [form₁_sum VVw _ _ (fun i _=>ggt i) hf,integral_finsetSum _ fun i _=>by fun_prop]
 --> ⊢ ∑ i ∈ range 348, lc i a * form₁ VV (gg i) f - r * ∑ i ∈ range 348, ∫ (a_1 : Space), lc i a * (gg i a_1 * f a_1) = …
 simp only [integral_const_mul,mul_sub,sum_sub_distrib,mul_sum,mul_left_comm r]
lemma Gme (r a b):Gm r a b=20001*(∫ x,XO a x*XO b x)+1.00005*∫ x,YO r a x*YO r b x:=by
 simp only [XO,YO,LCi _ _ _ XXd,LCi _ _ _ (YYd r),Gm,GGe,mul_sum,←sum_add_distrib]
 --> ⊢ ∑ x ∈ range 348, ∑ x_1 ∈ range 348, lc x a * ((20001 * ∫ (x_2 : Space), XX x x_2 * XX x_1 x_2) + 1.00005 * ∫ (x_2 : Space), YY r x x_2 * YY r x_1 x_2) * lc x_1 b = ∑ x ∈ range 348, ∑ x_1 ∈ range 348, (20001 * ((lc x a * ∫ (x_2 : Space), XX x x_2 * XX x_1 x_2) * lc x_1 b) + 1.00005 * ((lc x a * ∫ (x_2 : Space), YY r x x_2 * YY r x_1 x_2) * lc x_1 b))
 exact sum_congr rfl fun i _=>sum_congr rfl fun j _=>by ring
lemma five:FewBelow Trial (form₁ VV) (-18) 5:=by
 refine fewBelow_trial VVw (IndexLE.of_conditions (isL2Form_form₁ VVw).test.toIsSubspace (hydrogenShells 2) (fun q f=>∫ x,hydrogenState 18 q (x-pt nA)*f x) (fun q hq=>linearOn_overlap fun f hf=>?_) (by decide) fun f hf z=>?_)
 --> q : ℕ × ℤ × ℕ;  hq : q ∈ hydrogenShells 2;  f : Space → ℝ;  hf : Test f
 --> ⊢ Integrable (fun x => hydrogenState 18 q (x - pt nA) * f x) volume
 · have:=(trial_hydrogenState (Z:=18) (by norm_num) hq).continuous
   --> this : Continuous (hydrogenState 18 q)
   exact hf.integrable_mul (by fun_prop)
 --> f : Space → ℝ;  hf : Test f
 --> z : ∀ a ∈ hydrogenShells 2, ∫ (x : Space), hydrogenState 18 a (x - pt nA) * f x = 0
 --> ⊢ 0 ≤ form₁ VV f f - -18 * ∫ (x : Space), f x ^ 2
 have a:=hydrogen_shells (Z:=18) (by norm_num) (pt nA) 2 hf
 --> a : (bohrLevel 18 2 * ∫ (x : Space), f x ^ 2) - ∑ q ∈ hydrogenShells 2, (bohrLevel 18 2 - bohrLevel 18 (q.2.2 + q.1)) * (∫ (x : Space), hydrogenState 18 q (x - pt nA) * f x) ^ 2 ≤ form₁ (fun x => -18 / ‖x - pt nA‖) f f
 have b:=hydrogen_shells (Z:=6) (by norm_num) (pt nB) 0 hf
 --> b : (bohrLevel 6 0 * ∫ (x : Space), f x ^ 2) - ∑ q ∈ hydrogenShells 0, (bohrLevel 6 0 - bohrLevel 6 (q.2.2 + q.1)) * (∫ (x : Space), hydrogenState 6 q (x - pt nB) * f x) ^ 2 ≤ form₁ (fun x => -6 / ‖x - pt nB‖) f f
 rw [sum_eq_zero fun q hq=>by simp only [z q hq];ring] at a
 --> a : (bohrLevel 18 2 * ∫ (x : Space), f x ^ 2) - 0 ≤ form₁ (fun x => -18 / ‖x - pt nA‖) f f
 rw [show hydrogenShells 0=∅ by decide,sum_empty] at b
 --> b : (bohrLevel 6 0 * ∫ (x : Space), f x ^ 2) - 0 ≤ form₁ (fun x => -6 / ‖x - pt nB‖) f f
 rw [form₁_self (by fun_prop) hf.trial] at a b ⊢
 --> a : … ≤ (∫ (x : Space), gradSq f x) / 2 + ∫ (x : Space), -18 / ‖x - pt nA‖ * f x ^ 2
 --> b : … ≤ (∫ (x : Space), gradSq f x) / 2 + ∫ (x : Space), -6 / ‖x - pt nB‖ * f x ^ 2
 --> ⊢ 0 ≤ ((∫ (x : Space), gradSq f x) / 2 + ∫ (x : Space), VV x * f x ^ 2) - -18 * ∫ (x : Space), f x ^ 2
 have e:∫ x,VV x*f x^2=2/3*(∫ x,-18/‖x-pt nA‖*f x^2)+1/3*∫ x,-6/‖x-pt nB‖*f x^2:=by
  rw [←integral_const_mul,←integral_const_mul,←integral_add (by fun_prop) (by fun_prop)]
  --> ⊢ ∫ (x : Space), VV x * f x ^ 2 = ∫ (a : Space), 2 / 3 * (-18 / ‖a - pt nA‖ * f a ^ 2) + 1 / 3 * (-6 / ‖a - pt nB‖ * f a ^ 2)
  congr 1;ext x;unfold VV;/-> x : Space  ⊢ (-12 / ‖x - pt nA‖ + -2 / ‖x - pt nB‖) * f x ^ 2 = 2 / 3 * (-18 / ‖x - pt nA‖ * f x ^ 2) + 1 / 3 * (-6 / ‖x - pt nB‖ * f x ^ 2) -/ ring
 rw [show bohrLevel 18 2= -18 by norm_num [bohrLevel]] at a
 --> a : (-18 * ∫ (x : Space), f x ^ 2) - 0 ≤ …
 rw [show bohrLevel 6 0= -18 by norm_num [bohrLevel]] at b
 --> b : (-18 * ∫ (x : Space), f x ^ 2) - 0 ≤ …
 linarith
lemma onlyone (h:psd 4 fun i j=> -Qm (-18) i j-1/de*Gm (-18) i j-if i=j then 0.000001 else 0):IndexLE Trial (fun f=>QF (-18-de) f f) 1:=by
 refine ((QFf (-18)).goerisch (k:=1) (n:=4) (u:=orb) (r:=fun f=>de*∫ x,f x*f x) (G:=fun i j=>1/de*Gm (-18) i j) (ε:=0.000001) (by simpa only [FewBelow,QF,sq] using five) (fun i _=>orbt i) (by norm_num) (by simp) ?_ (by simpa only [Qme] using h)).mono fun f hf=>⟨hf,fun h=>by simp only [QF] at h ⊢;/-> f : Space → ℝ;  hf : Trial f;  h : 0 ≤ (form₁ VV f f - -18 * ∫ (x : Space), f x * f x) + de * ∫ (x : Space), f x * f x  ⊢ 0 ≤ form₁ VV f f - (-18 - de) * ∫ (x : Space), f x * f x -/ linarith⟩
 --> ⊢ ∀ (f : Space → ℝ), Trial f → ∀ (c : ℕ → ℝ), 2 * ∑ i ∈ range 4, c i * QF (-18) (orb i) f - quad 4 (fun i j => 1 / de * Gm (-18) i j) c ≤ de * ∫ (x : Space), f x * f x
 intro f hf c
 --> f : Space → ℝ;  hf : Trial f;  c : ℕ → ℝ
 have e:quad 4 (fun i j=>1/de*Gm (-18) i j) c=1/de*(20001*(∫ x,LC 4 c XO x*LC 4 c XO x)+1.00005*∫ x,LC 4 c (YO (-18)) x*LC 4 c (YO (-18)) x):=by
  rw [LCi _ _ _ XOd,LCi _ _ _ (YOd _)];simp only [Gme,quad_mul,quad_add];/-> ⊢ 1 / de * (20001 * quad 4 (fun i j => ∫ (x : Space), XO i x * XO j x) c + 1.00005 * quad 4 (fun i j => ∫ (x : Space), YO (-18) i x * YO (-18) j x) c) = 1 / de * (20001 * ∑ i ∈ range 4, ∑ j ∈ range 4, (c i * ∫ (x : Space), XO i x * XO j x) * c j + 1.00005 * ∑ i ∈ range 4, ∑ j ∈ range 4, (c i * ∫ (x : Space), YO (-18) i x * YO (-18) j x) * c j) -/ rfl
 simp only [Qo _ _ _ hf]
 --> ⊢ (2 * ∑ x ∈ range 4, c x * ∫ (x_1 : Space), (XO x x_1 + YO (-18) x x_1) * f x_1) - … ≤ de * ∫ (x : Space), f x * f x
 rw [e,←LCl _ _ XOd (YOd _) hf]
 --> ⊢ (2 * ∫ (x : Space), (LC 4 c XO x + LC 4 c (YO (-18)) x) * f x) - 1 / de * ((20001 * ∫ (x : Space), LC 4 c XO x * LC 4 c XO x) + 1.00005 * ∫ (x : Space), LC 4 c (YO (-18)) x * LC 4 c (YO (-18)) x) ≤ de * ∫ (x : Space), f x * f x
 have a:=LCd 4 c XOd;have b:=LCd 4 c (YOd (-18))
 --> a : Decays₂ (LC 4 c XO);  b : Decays₂ (LC 4 c (YO (-18)))
 generalize LC 4 c XO=X at a ⊢
 --> X : Space → ℝ;  a : Decays₂ X
 --> ⊢ (2 * ∫ (x : Space), (X x + LC 4 c (YO (-18)) x) * f x) - 1 / de * ((20001 * ∫ (x : Space), X x * X x) + …) ≤ de * ∫ (x : Space), f x * f x
 generalize LC 4 c (YO (-18))=Y at b ⊢
 --> Y : Space → ℝ;  b : Decays₂ Y
 --> ⊢ (2 * ∫ (x : Space), (X x + Y x) * f x) - 1 / de * ((20001 * ∫ (x : Space), X x * X x) + 1.00005 * ∫ (x : Space), Y x * Y x) ≤ de * ∫ (x : Space), f x * f x
 simp (disch:=fun_prop) only [←integral_const_mul,←integral_add,←integral_sub]
 --> ⊢ ∫ (a : Space), 2 * ((X a + Y a) * f a) - 1 / de * (20001 * (X a * X a) + 1.00005 * (Y a * Y a)) ≤ ∫ (a : Space), de * (f a * f a)
 refine integral_mono (by fun_prop) (by fun_prop) fun x=>?_
 --> x : Space
 --> ⊢ 2 * ((X x + Y x) * f x) - 1 / de * (20001 * (X x * X x) + 1.00005 * (Y x * Y x)) ≤ de * (f x * f x)
 simp only [de]
 --> ⊢ 2 * ((X x + Y x) * f x) - 1 / 2.16 * (20001 * (X x * X x) + 1.00005 * (Y x * Y x)) ≤ 2.16 * (f x * f x)
 nlinarith [sq_nonneg (20000*X x-Y x),sq_nonneg (X x+Y x-2.16*f x)]
lemma smoothen (R:Space→ℝ) (hR:Decays₂ R) (d:ℝ) (hd:0<d):∃g:Space→ℝ,Rapid g ∧ (∫ x,(R x-g x)^2)≤d:=by
 obtain ⟨g,a,b,c,_⟩:=MemLp.exists_hasCompactSupport_integral_rpow_sub_le (μ:=volume) (f:=R) (p:=2) two_pos (by simpa using hR.memLp) hd
 --> g : Space → ℝ;  a : HasCompactSupport g;  b : ∫ (x : Space), ‖R x - g x‖ ^ 2 ≤ d;  c : Continuous g
 --> right✝ : MemLp g (ENNReal.ofReal 2) volume
 refine ⟨g,⟨c.measurable,fun n=>?_⟩,by simpa using b⟩
 --> n : ℕ  ⊢ ∃ C, ∀ (x : Space), (1 + ‖x‖) ^ n * |g x| ≤ C
 obtain ⟨C,h⟩:=Continuous.bddAbove_range_of_hasCompactSupport (f:=fun x=>(1+‖x‖)^n*|g x|) (by fun_prop) a.abs.mul_left
 --> C : ℝ;  h : C ∈ upperBounds (Set.range fun x => (1 + ‖x‖) ^ n * |g x|)
 exact ⟨C,fun x=>h ⟨x,rfl⟩⟩
lemma lower (r E:ℝ) (h:IndexLE Trial (fun f=>QF r f f) 1) (n:Qm r 4 4<0) (hE:E≤4*(r-0.000001)+2.000002*Gm r 4 4/Qm r 4 4+240/13):E≤quantity:=by
 obtain ⟨d,e⟩:∃d,Qm r 4 4= -d:=⟨_,(neg_neg _).symm⟩
 have hd:0<d:=by linarith
 obtain ⟨g,hg,b⟩:=smoothen (fun x=>XO 4 x+YO r 4 x) (by fun_prop) (d/10^16) (by positivity)
 --> g : Space → ℝ;  hg : Rapid g;  b : ∫ (x : Space), (XO 4 x + YO r 4 x - g x) ^ 2 ≤ d / 10 ^ 16
 have N:(∫ x,g x^2)≤1.0000001*Gm r 4 4+10000001*∫ x,(XO 4 x+YO r 4 x-g x)^2:=by
  rw [Gme]
  --> ⊢ ∫ (x : Space), g x ^ 2 ≤ 1.0000001 * ((20001 * ∫ (x : Space), XO 4 x * XO 4 x) + 1.00005 * ∫ (x : Space), YO r 4 x * YO r 4 x) + …
  simp (disch:=fun_prop) only [←integral_const_mul,←integral_add]
  --> ⊢ ∫ (x : Space), g x ^ 2 ≤ ∫ (a : Space), 1.0000001 * (20001 * (XO 4 a * XO 4 a) + 1.00005 * (YO r 4 a * YO r 4 a)) + 10000001 * (XO 4 a + YO r 4 a - g a) ^ 2
  refine integral_mono (by fun_prop) (by fun_prop) fun x=>?_
  --> x : Space
  --> ⊢ g x ^ 2 ≤ 1.0000001 * (20001 * (XO 4 x * XO 4 x) + 1.00005 * (YO r 4 x * YO r 4 x)) + 10000001 * (XO 4 x + YO r 4 x - g x) ^ 2
  beta_reduce
  nlinarith [sq_nonneg (20000*XO 4 x-YO r 4 x),sq_nonneg (XO 4 x+YO r 4 x+10000000*(XO 4 x+YO r 4 x-g x))]
 have O (f) (hf:Test f):(r-0.0000001)*∫ x,f x^2≤form₁ VV f f+∑ _a∈range 1,1.0000001/d*(∫ x,g x*f x)^2:=by
  have a:=(QFf r).le_sq h (orbt 4) (by rwa [Qme]) hf.trial
  --> a : QF r (orb 4) (orb 4) * QF r f f ≤ QF r (orb 4) f ^ 2
  have s:∫ x,(XO 4 x+YO r 4 x)*f x=(∫ x,g x*f x)+∫ x,(XO 4 x+YO r 4 x-g x)*f x:=by
   rw [←integral_add (by fun_prop) (by fun_prop)];congr 1;ext x;/-> x : Space  ⊢ (XO 4 x + YO r 4 x) * f x = g x * f x + (XO 4 x + YO r 4 x - g x) * f x -/ ring
  rw [Qme,Qo _ _ _ hf.trial,e,s,QF] at a
  --> a : -d * (form₁ VV f f - r * ∫ (x : Space), f x * f x) ≤ ((∫ (x : Space), g x * f x) + ∫ (x : Space), (XO 4 x + YO r 4 x - g x) * f x) ^ 2
  simp only [←sq] at a
  --> a : -d * (form₁ VV f f - r * ∫ (x : Space), f x ^ 2) ≤ …
  have c:=(cauchy_schwarz (μ:=volume) (f:=fun x=>XO 4 x+YO r 4 x-g x) (Decays₂.memLp (by fun_prop)) hf.trial.memLp).trans (mul_le_mul_of_nonneg_right b (by positivity))
  --> c : (∫ (x : Space), (XO 4 x + YO r 4 x - g x) * f x) ^ 2 ≤ d / 10 ^ 16 * ∫ (x : Space), f x ^ 2
  rw [sum_range_one,←sub_le_iff_le_add',div_mul_eq_mul_div,le_div_iff₀ hd]
  --> ⊢ (((r - 1e-7) * ∫ (x : Space), f x ^ 2) - form₁ VV f f) * d ≤ 1.0000001 * (∫ (x : Space), g x * f x) ^ 2
  have p:0≤d*∫ x,f x^2:=by positivity
  nlinarith [sq_nonneg ((∫ x,g x*f x)-10000000*∫ x,(XO 4 x+YO r 4 x-g x)*f x)]
 have R:=regular_molecule 4 2 nuclei
 --> R : Regular (molecule 4 2 nuclei)
 refine R.le_groundEnergy_iff_states.2 fun ψ ⟨s,c,P,o⟩=>?_
 --> ψ : (Fin 4 → Space) → ℝ;  x✝ : (molecule 4 2 nuclei).IsState ψ;  s : ContDiff ℝ (↑⊤) ψ
 --> c : HasCompactSupport ψ;  P : (molecule 4 2 nuclei).Allowed ψ;  o : ∫ (x : Fin 4 → Space), ψ x ^ 2 = 1
 --> ⊢ E ≤ (molecule 4 2 nuclei).energy ψ
 have T:Test ψ:=⟨s,c⟩
 have F (s):=filling_squares (up:=2) s (by norm_num) P T VVw (fun _ _=>hg) (fun _ _=>by positivity) O
 --> F : ∀ (s : ℕ), (↑(spinCount 4 2 s) * (r - 1e-7) - ∑ a ∈ range 1, 1.0000001 / d * ∫ (y : Space), g y ^ 2) * ∫ (x : Config 4), ψ x ^ 2 ≤ ∑ i with spin 2 i = s, ((∫ (x : Config 4), gradSqOf i ψ x) / 2 + ∫ (x : Config 4), VV (x i) * ψ x ^ 2)
 have A:=add_spins (F 0) (F 1)
 --> A : ((↑(spinCount 4 2 0) * (r - 1e-7) - ∑ a ∈ range 1, 1.0000001 / d * ∫ (y : Space), g y ^ 2) * ∫ (x : Config 4), ψ x ^ 2) + (↑(spinCount 4 2 1) * (r - 1e-7) - ∑ a ∈ range 1, 1.0000001 / d * ∫ (y : Space), g y ^ 2) * ∫ (x : Config 4), ψ x ^ 2 ≤ ∑ i, ((∫ (x : Config 4), gradSqOf i ψ x) / 2 + ∫ (x : Config 4), VV (x i) * ψ x ^ 2)
 simp only [o,sum_range_one,sum_add_distrib,show spinCount 4 2 0=2 from rfl,show spinCount 4 2 1=2 from rfl,Nat.cast_ofNat] at A
 --> A : (2 * (r - 1e-7) - …) * 1 + (2 * (r - 1e-7) - …) * 1 ≤ ∑ x, (∫ (x_1 : Config 4), gradSqOf x ψ x_1) / 2 + ∑ x, ∫ (x_1 : Config 4), VV (x_1 x) * ψ x_1 ^ 2
 have V:∫ x,((∑ i,VV (x i)*ψ x^2)+240/13*ψ x^2)≤∫ x,(molecule 4 2 nuclei).potential x*ψ x^2:=by
  have:=R.weight
  --> this : Weight (molecule 4 2 nuclei).potential
  refine integral_mono (by fun_prop) (by fun_prop) fun x=>?_
  --> x : Fin 4 → Space
  --> ⊢ ∑ i, VV (x i) * ψ x ^ 2 + 240 / 13 * ψ x ^ 2 ≤ (molecule 4 2 nuclei).potential x * ψ x ^ 2
  simp only [←sum_mul,←add_mul]
  --> ⊢ (∑ i, VV (x i) + 240 / 13) * ψ x ^ 2 ≤ (molecule 4 2 nuclei).potential x * ψ x ^ 2
  refine mul_le_mul_of_nonneg_right (add_le_add (sum_le_sum fun i _=>?_) ?_) (sq_nonneg _)
  --> i : Fin 4;  x✝ : i ∈ univ
  --> ⊢ VV (x i) ≤ ∑ j < i, 1 / ‖x i - x j‖ - (List.map (fun n => n.1 / ‖x i - n.2‖) nuclei).sum
  · have e:nuclei=[(12,pt nA),(2,pt nB)]:=by
     have a:pt nA=!₂[0,0,-0.186]:=by ext k;/-> k : Fin 3  ⊢ (pt nA).ofLp k = !₂[0, 0, -0.186].ofLp k -/ fin_cases k <;> simp [pt,nA]
     have b:pt nB=!₂[0,0,1.114]:=by ext k;/-> k : Fin 3  ⊢ (pt nB).ofLp k = !₂[0, 0, 1.114].ofLp k -/ fin_cases k <;> simp [pt,nB]
     rw [a,b,nuclei]
    have p:0≤∑ j∈Iio i,1/‖x i-x j‖:=by positivity
    simp only [e,VV,List.map,List.sum_cons,List.sum_nil,neg_div];/-> ⊢ -(12 / ‖x i - pt nA‖) + -(2 / ‖x i - pt nB‖) ≤ ∑ j < i, 1 / ‖x i - x j‖ - (12 / ‖x i - pt nA‖ + (2 / ‖x i - pt nB‖ + 0)) -/ linarith only [p]
  --> ⊢ 240 / 13 ≤ nuclearRepulsion nuclei
  · simp [nuclei,nuclearRepulsion,EuclideanSpace.norm_eq,Fin.sum_univ_three,Real.sqrt_sq_eq_abs]
    --> ⊢ 240 / 13 ≤ 12 * 2 / |-0.186 - 1.114|
    norm_num
 rw [integral_add (by fun_prop) (by fun_prop),integral_finsetSum _ (fun i _=>by fun_prop),integral_const_mul,o] at V
 --> V : (∑ i, ∫ (a : Fin 4 → Space), VV (a i) * ψ a ^ 2) + 240 / 13 * 1 ≤ …
 rw [energy_eq R.weight T.trial]
 --> ⊢ E ≤ ∑ i, (∫ (x : Config 4), gradSqOf i ψ x) / (2 * (molecule 4 2 nuclei).mass i) + ∫ (x : Fin 4 → Space), (molecule 4 2 nuclei).potential x * ψ x ^ 2
 simp only [show ∀i,(molecule 4 2 nuclei).mass i=1 from fun _=>rfl,mul_one]
 --> ⊢ E ≤ ∑ x, (∫ (x_1 : Config 4), gradSqOf x ψ x_1) / 2 + …
 have z:1.0000001/d*(∫ x,g x^2)≤1.000001*(Gm r 4 4/d)+0.000001:=by
  have p:0≤∫ x,g x^2:=by positivity
  rw [div_mul_eq_mul_div,div_le_iff₀ hd,add_mul,mul_assoc,div_mul_cancel₀ _ hd.ne'];/-> ⊢ 1.0000001 * ∫ (x : Space), g x ^ 2 ≤ 1.000001 * Gm r 4 4 + 1e-6 * d -/ linarith
 rw [e,div_neg,mul_div_assoc] at hE
 --> hE : E ≤ 4 * (r - 1e-6) + -(2.000002 * (Gm r 4 4 / d)) + 240 / 13
 linarith
end
theorem main : Facts → Claim (-168.95426) ∧ ¬Claim (-150.04626) := fun h => by
 --> ⊢ Claim (-168.95426) ∧ ¬Claim (-150.04626)
 obtain ⟨a,b,c,d,_⟩:=h.Main
 --> a : Numerics.psd 4 fun i j => -Numerics.Qm (-18) i j - 1 / Numerics.de * Numerics.Gm (-18) i j - if i = j then 1e-6 else 0
 --> b : Numerics.Qm (-18 - Numerics.de) 4 4 < 0
 --> c : -168.95426 ≤ 4 * (-18 - Numerics.de - 1e-6) + 2.000002 * Numerics.Gm (-18 - Numerics.de) 4 4 / Numerics.Qm (-18 - Numerics.de) 4 4 + 240 / 13
 --> d : Numerics.utot (-150.04626) < 0;  right✝ : True
 exact ⟨lower _ _ (onlyone a) b c,not_le.2 (upper h.U _ d)⟩
end
```
